# Optimal cost of a lost-sales inventory with a long lead time: bounds proved in Lean

## Problem

A shop orders a whole number of units each day, and the order can be sold from 16 days later. Each day's demand is 0, 1, 3, 4, 7 or 15, with probability 1/6 each and independently of other days, and is seen after that day's order is placed. Demand that the stock can't meet is lost, and costs 9 a unit. Each unit left in stock at the end of a day costs 1. The number is the least long-run average cost per day, over all ordering policies.

## Result

The exact value is between 16.69986 and 17.37907. The gap is 3.9% of its size.

## The claim in Lean 4

```lean
import Mathlib

namespace Problem

noncomputable section

def demand : Fin 6 → ℕ := ![0, 1, 3, 4, 7, 15]

/-- The least expected cost of the next `T` days, with `stock` units on hand today, and with the
orders in `pipeline` arriving tomorrow, the day after, and so on. Subtraction in `ℕ` stops at 0. -/
def leastCost : (T stock : ℕ) → (pipeline : List ℕ) → ℝ
  | 0, _, _ => 0
  | T + 1, stock, pipeline =>
    ⨅ order : ℕ, (∑ d : Fin 6,
      (((stock - demand d : ℕ) : ℝ) + 9 * ((demand d - stock : ℕ) : ℝ)
        + leastCost T (stock - demand d + pipeline.headD 0) (pipeline.tail ++ [order]))) / 6

end

end Problem

noncomputable def value : ℝ :=
  Filter.limsup (fun T : ℕ => Problem.leastCost T 0 (List.replicate 15 0) / (T : ℝ)) Filter.atTop

def Lower (b : ℝ) : Prop := b ≤ value

def Upper (b : ℝ) : Prop := value ≤ b
```

## Numerical facts for the lower bound

The proof assumes some finite numerical facts, as the proposition `Facts`, with their definitions in the namespace `Numerics`. They were checked in ball arithmetic by a generated program, which isn't shown.

## Proof for the lower bound

Comments that start with `-->` or `/->` are Lean's own output: what is new in the first goal and its hypotheses before the next tactic, apart from very long entries. In them, … is a subterm that hasn't changed since that goal or hypothesis was last shown.

```lean
section -- Base

open Problem Finset
def dem (d:ℕ):ℕ:=if d=0 then 0 else if d=1 then 1 else if d=2 then 3 else if d=3 then 4 else if d=4 then 7 else 15
noncomputable def Bk (f:ℕ→ℝ) (x q:ℕ):ℝ:=(∑d∈range 6,(((x-dem d:ℕ):ℝ)+9*((dem d-x:ℕ):ℝ)+f (x-dem d+q)))/6
lemma lc_succ (T x w):leastCost (T+1) x w=⨅a:ℕ,Bk (leastCost T · (w.tail++[a])) x (w.headD 0):=by
  simp only [leastCost,Bk,sum_range];/-> ⊢ ⨅ order, (∑ d, (↑(x - demand d) + 9 * ↑(demand d - x) + leastCost T (x - demand d + w.headD 0) (w.tail ++ [order]))) / 6 = ⨅ a, (∑ i, (↑(x - dem ↑i) + 9 * ↑(dem ↑i - x) + leastCost T (x - dem ↑i + w.headD 0) (w.tail ++ [a]))) / 6 -/ rfl
lemma lc_nn (T):∀x w,0≤leastCost T x w:=by
  induction T with
  |zero=>simp [leastCost]
  |succ T ih=>exact fun x w=>le_ciInf fun a=>div_nonneg (sum_nonneg fun d _=>add_nonneg (by positivity) (ih _ _)) (by norm_num)
lemma lc_le (T x w a):leastCost (T+1) x w≤Bk (leastCost T · (w.tail++[a])) x (w.headD 0):=by
  rw [lc_succ];refine ciInf_le ⟨0,?_⟩ a
  --> ⊢ 0 ∈ lowerBounds (Set.range fun a => Bk (fun x => leastCost T x (w.tail ++ [a])) x (w.headD 0))
  rintro _ ⟨a,rfl⟩;/-> ⊢ 0 ≤ (fun a => Bk (fun x => leastCost T x (w.tail ++ [a])) x (w.headD 0)) a -/ exact div_nonneg (sum_nonneg fun d _=>add_nonneg (by positivity) (lc_nn _ _ _)) (by norm_num)
lemma le_lc {T x w c} (h:∀a,c≤Bk (leastCost T · (w.tail++[a])) x (w.headD 0)):c≤leastCost (T+1) x w:=by
  rw [lc_succ];/-> ⊢ c ≤ ⨅ a, Bk (fun x => leastCost T x (w.tail ++ [a])) x (w.headD 0) -/ exact le_ciInf h
lemma Bk_le {f g:ℕ→ℝ} {x q} (c:ℝ) (h:∀d<6,f (x-dem d+q)≤g (x-dem d+q)+c):Bk f x q≤Bk g x q+c:=by
  have:=sum_le_sum fun d hd=>h d (mem_range.1 hd)
  --> this : ∑ i ∈ range 6, f (x - dem i + q) ≤ ∑ i ∈ range 6, (g (x - dem i + q) + c)
  simp only [Bk,sum_add_distrib] at *;norm_num at this;/-> this : ∑ i ∈ range 6, f (x - dem i + q) ≤ ∑ x_1 ∈ range 6, g (x - dem x_1 + q) + 6 * c  ⊢ (∑ x_1 ∈ range 6, ↑(x - dem x_1) + ∑ x_1 ∈ range 6, 9 * ↑(dem x_1 - x) + ∑ x_1 ∈ range 6, f (x - dem x_1 + q)) / 6 ≤ (∑ x_1 ∈ range 6, ↑(x - dem x_1) + ∑ x_1 ∈ range 6, 9 * ↑(dem x_1 - x) + ∑ x_1 ∈ range 6, g (x - dem x_1 + q)) / 6 + c -/ linarith
lemma lc_up (T):∀x w,leastCost T x w≤T*((x+w.sum:ℕ)+135):=by
  induction T with
  |zero=>simp [leastCost]
  |succ T ih=>
    --> ih : ∀ (x : ℕ) (w : List ℕ), leastCost T x w ≤ ↑T * (↑(x + w.sum) + 135)
    --> ⊢ ∀ (x : ℕ) (w : List ℕ), leastCost (T + 1) x w ≤ ↑(T + 1) * (↑(x + w.sum) + 135)
    intro x w
    --> x : ℕ;  w : List ℕ
    have:=Bk_le (f:=(leastCost T · (w.tail++[0]))) (g:=0) (x:=x) (q:=w.headD 0) (T*((x+w.sum:ℕ)+135)) fun d _=>(ih _ _).trans (by
      --> d : ℕ;  x✝ : d < 6
      --> ⊢ ↑T * (↑(x - dem d + w.headD 0 + (w.tail ++ [0]).sum) + 135) ≤ 0 (x - dem d + w.headD 0) + ↑T * (↑(x + w.sum) + 135)
      simp only [Pi.zero_apply,zero_add];gcongr 3;cases w<;>simp;/-> ⊢ x - dem d + head✝ + tail✝.sum ≤ x + (head✝ + tail✝.sum) -/ omega)
    --> this : Bk (fun x => leastCost T x (w.tail ++ [0])) x (w.headD 0) ≤ Bk 0 x (w.headD 0) + ↑T * (↑(x + w.sum) + 135)
    have h:Bk 0 x (w.headD 0)≤(x+w.sum:ℕ)+135:=by
      rw [Bk,div_le_iff₀ (by norm_num)];simp only [Pi.zero_apply];norm_cast;simp [sum_range_succ,dem];/-> ⊢ x + (x - 1 + 9 * (1 - x)) + (x - 3 + 9 * (3 - x)) + (x - 4 + 9 * (4 - x)) + (x - 7 + 9 * (7 - x)) + (x - 15 + 9 * (15 - x)) ≤ (x + w.sum + 135) * 6 -/ omega
    have:=lc_le T x w 0
    --> this : leastCost (T + 1) x w ≤ Bk (fun x => leastCost T x (w.tail ++ [0])) x (w.headD 0)
    rw [Nat.cast_succ];/-> ⊢ leastCost (T + 1) x w ≤ (↑T + 1) * (↑(x + w.sum) + 135) -/ linarith
open Filter in
lemma lim_aux (g K:ℝ):Tendsto (fun T:ℕ=>(T*g+K)/T) atTop (nhds g):=by
  have:=(tendsto_const_div_atTop_nhds_zero_nat K).const_add g
  rw [add_zero] at this
  refine this.congr' ((eventually_gt_atTop 0).mono fun T h=>?_);field_simp
lemma upper_of {g K:ℝ} (h:∀T:ℕ,leastCost T 0 (List.replicate 15 0)≤T*g+K):value≤g:=by
  rw [←(lim_aux g K).limsup_eq]
  --> ⊢ value ≤ Filter.limsup (fun T => (↑T * g + K) / ↑T) Filter.atTop
  exact Filter.limsup_le_limsup (.of_forall fun T=>div_le_div_of_nonneg_right (h T) T.cast_nonneg) (Filter.isCoboundedUnder_le_of_le _ fun T=>div_nonneg (lc_nn _ _ _) T.cast_nonneg) (lim_aux g K).isBoundedUnder_le
lemma lower_of {g K:ℝ} (h:∀T:ℕ,T*g+K≤leastCost T 0 (List.replicate 15 0)):g≤value:=by
  rw [←(lim_aux g K).limsup_eq]
  --> ⊢ Filter.limsup (fun T => (↑T * g + K) / ↑T) Filter.atTop ≤ value
  refine Filter.limsup_le_limsup (.of_forall fun T=>div_le_div_of_nonneg_right (h T) T.cast_nonneg) (lim_aux g K).isCoboundedUnder_le (Filter.isBoundedUnder_of ⟨135,fun T=>div_le_of_le_mul₀ T.cast_nonneg (by norm_num) ((lc_up _ _ _).trans ?_)⟩)
  --> T : ℕ  ⊢ ↑T * (↑(0 + (List.replicate 15 0).sum) + 135) ≤ 135 * ↑T
  simp [mul_comm]

end

section -- L.Top

open Problem Finset
lemma lc_slope (T):∀x w,leastCost T x w-(45-(x-15):ℕ)/5≤ leastCost T (x+1) w:=by
  induction T with
  |zero=>intro x w;simp [leastCost];/-> x : ℕ;  w : List ℕ  ⊢ 0 ≤ ↑(45 - (x - 15)) / 5 -/ positivity
  |succ T ih=>
    --> ih : ∀ (x : ℕ) (w : List ℕ), leastCost T x w - ↑(45 - (x - 15)) / 5 ≤ leastCost T (x + 1) w
    --> ⊢ ∀ (x : ℕ) (w : List ℕ), leastCost (T + 1) x w - ↑(45 - (x - 15)) / 5 ≤ leastCost (T + 1) (x + 1) w
    refine fun x w=>le_lc fun a=>(sub_le_sub_right (lc_le T x w a) _).trans ?_
    --> x : ℕ;  w : List ℕ;  a : ℕ
    --> ⊢ Bk (fun x => leastCost T x (w.tail ++ [a])) x (w.headD 0) - ↑(45 - (x - 15)) / 5 ≤ Bk (fun x => leastCost T x (w.tail ++ [a])) (x + 1) (w.headD 0)
    generalize w.headD 0=q,w.tail++[a]=v
    --> q : ℕ;  v : List ℕ
    --> ⊢ Bk (fun x => leastCost T x v) x q - ↑(45 - (x - 15)) / 5 ≤ Bk (fun x => leastCost T x v) (x + 1) q
    have h (d:ℕ) (hd:d≤15):((x-d:ℕ):ℝ)+9*(d-x:ℕ)+leastCost T (x-d+q) v≤(x+1-d:ℕ)+9*(d-(x+1):ℕ)+leastCost T (x+1-d+q) v+((45-(x-15):ℕ)+(if x<15 then 0 else (d:ℝ)-5))/5:=by
      by_cases h:d≤ x
      --> h : d ≤ x
      · have:=ih (x-d+q) v
        --> this : leastCost T (x - d + q) v - ↑(45 - (x - d + q - 15)) / 5 ≤ leastCost T (x - d + q + 1) v
        have k:((45-(x-d+q-15):ℕ):ℝ)≤(45-(x-15):ℕ)+d:=by norm_cast;/-> ⊢ 45 - (x - d + q - 15) ≤ 45 - (x - 15) + d -/ omega
        rw [show x+1-d+q=x-d+q+1 by omega,show x+1-d=x-d+1 by omega,show d-(x+1)=d-x by omega,Nat.cast_succ];split;swap;/-> h✝ : ¬x < 15  ⊢ … ≤ ↑(x - d) + 1 + 9 * ↑(d - x) + leastCost T (x - d + q + 1) v + (↑(45 - (x - 15)) + (↑d - 5)) / 5 -/ linarith
        --> h✝ : x < 15
        --> ⊢ … ≤ ↑(x - d) + 1 + 9 * ↑(d - x) + leastCost T (x - d + q + 1) v + (↑(45 - (x - 15)) + 0) / 5
        have:((45-(x-d+q-15):ℕ):ℝ)≤(45-(x-15):ℕ):=by norm_cast;/-> ⊢ 45 - (x - d + q - 15) ≤ 45 - (x - 15) -/ omega
        linarith
      --> h : ¬d ≤ x
      · rw [show x+1-d=0 by omega,show x-d=0 by omega,show d-x=d-(x+1)+1 by omega,show x-15=0 by omega,if_pos (by omega)];simp only [Nat.cast_succ,Nat.sub_zero,Nat.cast_zero];push_cast;/-> ⊢ 0 + 9 * (↑(d - (x + 1)) + 1) + leastCost T (0 + q) v ≤ 0 + 9 * ↑(d - (x + 1)) + leastCost T (0 + q) v + (0 + 1 + 1 + 1 + 1 + 1 + 1 + 1 + 1 + 1 + 1 + 1 + 1 + 1 + 1 + 1 + 1 + 1 + 1 + 1 + 1 + 1 + 1 + 1 + 1 + 1 + 1 + 1 + 1 + 1 + 1 + 1 + 1 + 1 + 1 + 1 + 1 + 1 + 1 + 1 + 1 + 1 + 1 + 1 + 1 + 1 + 0) / 5 -/ linarith [show (0:ℝ)≤ d from d.cast_nonneg (α:=ℝ)]
    have:=sum_le_sum (s:=range 6) fun d _=>h (dem d) (by unfold dem;/-> d : ℕ;  x✝ : d ∈ range 6  ⊢ (if d = 0 then 0 else if d = 1 then 1 else if d = 2 then 3 else if d = 3 then 4 else if d = 4 then 7 else 15) ≤ 15 -/ split_ifs<;>omega)
    --> this : ∑ i ∈ range 6, (↑(x - dem i) + 9 * ↑(dem i - x) + leastCost T (x - dem i + q) v) ≤ ∑ i ∈ range 6, (↑(x + 1 - dem i) + 9 * ↑(dem i - (x + 1)) + leastCost T (x + 1 - dem i + q) v + (↑(45 - (x - 15)) + if x < 15 then 0 else ↑(dem i) - 5) / 5)
    have k (c:ℝ):∑d∈range 6,(c+if x<15 then 0 else (dem d:ℝ)-5)/5=6*c/5:=by by_cases h:x<15<;>simp [h,sum_range_succ,dem]<;>ring
    conv_rhs at this=>rw [sum_add_distrib,k]
    --> this : … ≤ ∑ x_1 ∈ range 6, (↑(x + 1 - dem x_1) + 9 * ↑(dem x_1 - (x + 1)) + leastCost T (x + 1 - dem x_1 + q) v) + 6 * ↑(45 - (x - 15)) / 5
    unfold Bk;/-> ⊢ (∑ d ∈ range 6, (↑(x - dem d) + 9 * ↑(dem d - x) + (fun x => leastCost T x v) (x - dem d + q))) / 6 - ↑(45 - (x - 15)) / 5 ≤ (∑ d ∈ range 6, (↑(x + 1 - dem d) + 9 * ↑(dem d - (x + 1)) + (fun x => leastCost T x v) (x + 1 - dem d + q))) / 6 -/ linarith
lemma lc_clamp (T x w):leastCost T (min x 63) w≤ leastCost T x w:=by
  obtain h|h:=le_total x 63
  --> h : x ≤ 63
  · simp [h]
  --> h : 63 ≤ x
  rw [min_eq_right h]
  --> ⊢ leastCost T 63 w ≤ leastCost T x w
  induction x,h using Nat.le_induction with
  |base=>rfl
  |succ x h ih=>exact ih.trans (by simpa [show 45-(x-15)=0 by omega] using lc_slope T x w)
lemma lc_front (T x b v) (h:15≤ x):leastCost T x ((b+1)::v)≤ leastCost T (x+1) (b::v):=by
  rcases T with _|T;/-> ⊢ leastCost 0 x ((b + 1) :: v) ≤ leastCost 0 (x + 1) (b :: v) -/ rfl
  --> ⊢ leastCost (T + 1) x ((b + 1) :: v) ≤ leastCost (T + 1) (x + 1) (b :: v)
  refine le_lc fun a=>(lc_le _ _ _ a).trans (div_le_div_of_nonneg_right (sum_le_sum fun d _=>?_) (by norm_num))
  --> a d : ℕ;  x✝ : d ∈ range 6
  --> ⊢ ↑(x - dem d) + 9 * ↑(dem d - x) + (fun x => leastCost T x (((b + 1) :: v).tail ++ [a])) (x - dem d + ((b + 1) :: v).headD 0) ≤ ↑(x + 1 - dem d) + 9 * ↑(dem d - (x + 1)) + (fun x => leastCost T x ((b :: v).tail ++ [a])) (x + 1 - dem d + (b :: v).headD 0)
  have:dem d≤15:=by unfold dem;/-> ⊢ (if d = 0 then 0 else if d = 1 then 1 else if d = 2 then 3 else if d = 3 then 4 else if d = 4 then 7 else 15) ≤ 15 -/ split_ifs<;>omega
  refine add_le_add (by norm_cast;omega) (le_of_eq ?_);dsimp;congr 1;/-> ⊢ x - dem d + (b + 1) = x + 1 - dem d + b -/ omega
lemma lc_post (T a) (h:15≤ a):∀x u (v:List ℕ),leastCost T x (u++a::v.modifyHead (·+1))≤ leastCost T x (u++(a+1)::v):=by
  induction T with
  |zero=>simp [leastCost]
  |succ T ih=>
    --> ih : ∀ (x : ℕ) (u v : List ℕ), leastCost T x (u ++ a :: List.modifyHead (fun x => x + 1) v) ≤ leastCost T x (u ++ (a + 1) :: v)
    --> ⊢ ∀ (x : ℕ) (u v : List ℕ), leastCost (T + 1) x … ≤ leastCost (T + 1) x (u ++ (a + 1) :: v)
    refine fun x u v=>le_lc fun b=>(lc_le _ _ _ (if v=[] then b+1 else b)).trans (div_le_div_of_nonneg_right (sum_le_sum fun d _=>?_) (by norm_num))
    --> x : ℕ;  u v : List ℕ;  b d : ℕ;  x✝ : d ∈ range 6
    --> ⊢ ↑(x - dem d) + 9 * ↑(dem d - x) + (fun x => leastCost T x (….tail ++ [if v = [] then b + 1 else b])) (x - dem d + (u ++ a :: List.modifyHead (fun x => x + 1) v).headD 0) ≤ ↑(x - dem d) + 9 * ↑(dem d - x) + (fun x => leastCost T x ((u ++ (a + 1) :: v).tail ++ [b])) (x - dem d + (u ++ (a + 1) :: v).headD 0)
    cases u<;>cases v<;>simp
    --> ⊢ leastCost T (x - dem d + a) [b + 1] ≤ leastCost T (x - dem d + (a + 1)) [b]
    iterate 2 exact lc_front _ _ _ _ (by omega)
    --> ⊢ leastCost T (x - dem d + head✝) (tail✝ ++ [a, b + 1]) ≤ leastCost T (x - dem d + head✝) (tail✝ ++ [a + 1, b])
    all_goals exact ih _ _ (_::_)
lemma lc_cap (T x w a):leastCost T x (w++[min a 15])≤ leastCost T x (w++[a]):=by
  obtain h|h:=le_total a 15
  --> h : a ≤ 15
  · simp [h]
  --> h : 15 ≤ a
  rw [min_eq_right h]
  --> ⊢ leastCost T x (w ++ [15]) ≤ leastCost T x (w ++ [a])
  induction a,h using Nat.le_induction with
  |base=>rfl
  |succ a h ih=>exact ih.trans (lc_post T a h x w [])
lemma lbdd (n):∀f:List ℕ→ℝ,∃K,∀w,w.length=n→(∀q∈w,q<64)→f w≤K:=by
  induction n with
  |zero=>exact fun f=>⟨f [],by simp⟩
  |succ n ih=>
    --> ih : ∀ (f : List ℕ → ℝ), ∃ K, ∀ (w : List ℕ), w.length = n → (∀ q ∈ w, q < 64) → f w ≤ K
    --> ⊢ ∀ (f : List ℕ → ℝ), ∃ K, ∀ (w : List ℕ), w.length = n + 1 → (∀ q ∈ w, q < 64) → f w ≤ K
    intro f;choose K h using fun q=>ih (f <|q::·)
    --> f : List ℕ → ℝ;  K : ℕ → ℝ
    --> h : ∀ (q : ℕ) (w : List ℕ), w.length = n → (∀ q ∈ w, q < 64) → f (q :: w) ≤ K q
    refine ⟨(range 64).sup' (by simp) K,?_⟩
    --> ⊢ ∀ (w : List ℕ), w.length = n + 1 → (∀ q ∈ w, q < 64) → f w ≤ (range 64).sup' ⋯ K
    rintro (_|⟨q,w⟩) a b<;>simp at a b
    --> q : ℕ;  w : List ℕ;  a : w.length = n;  b : q < 64 ∧ ∀ a ∈ w, a < 64
    --> ⊢ f (q :: w) ≤ (range 64).sup' ⋯ K
    exact (h q w a b.2).trans (le_sup' K (mem_range.2 b.1))
def tw (q:ℕ):ℕ:=if q>7 then min 16 (4*q-27) else 0
noncomputable def mix (q:ℕ) (f:ℕ→ℝ):ℝ:=f (min q 7)+tw q*(f 8-f (min q 7))/16
noncomputable def Av:List ℕ→(List ℕ→ℝ)→ℝ
  | [],f=>f []
  |q::w,f=>Av w fun v=>mix q (f <|·::v)
lemma mix_le {q f g} {c:ℝ} (hq:q<16) (h:∀b<9,(b=q∨7≤ b∧7≤ q)→f b+c≤ g b):mix q f+c≤ mix q g:=by
  have:=h (min q 7) (by omega) (by omega)
  --> this : f (min q 7) + c ≤ g (min q 7)
  by_cases k:q≤7
  --> k : q ≤ 7
  · simpa [mix,tw,k,k.not_gt] using this
  --> k : ¬q ≤ 7
  have:=h 8 (by omega) (by omega)
  --> this : f 8 + c ≤ g 8
  have:(tw q:ℝ)≤16:=by norm_cast;unfold tw;/-> ⊢ (if q > 7 then min 16 (4 * q - 27) else 0) ≤ 16 -/ split<;>omega
  unfold mix;/-> ⊢ f (min q 7) + ↑(tw q) * (f 8 - f (min q 7)) / 16 + c ≤ g (min q 7) + ↑(tw q) * (g 8 - g (min q 7)) / 16 -/ nlinarith [(tw q).cast_nonneg (α:=ℝ)]
lemma mix_Bk (a x q) (f:ℕ→ℕ→ℝ):mix a (fun b=>Bk (f b) x q)=Bk (fun y=>mix a (f · y)) x q:=by
  simp only [mix,Bk,sum_range_succ,sum_range_zero];ring
lemma Av_step {x q a} {c:ℝ} (ha:a<16) (w:List ℕ) (hw:∀q∈w,q<16):∀f (g:ℕ→List ℕ→ℝ),(∀v,v.length=w.length→(∀q∈v,q<9)→∀b<9,f v+c≤Bk (g · (v++[b])) x q)→Av w f+c≤Bk (fun y=>Av (w++[a]) (g y)) x q:=by
  induction w with
  |nil=>
    --> hw : ∀ q ∈ [], q < 16
    --> ⊢ ∀ (f : List ℕ → ℝ) (g : ℕ → List ℕ → ℝ), (∀ (v : List ℕ), v.length = [].length → …) → Av [] f + c ≤ Bk (fun y => Av ([] ++ [a]) (g y)) x q
    intro f g h
    --> f : List ℕ → ℝ;  g : ℕ → List ℕ → ℝ
    --> h : ∀ (v : List ℕ), v.length = [].length → (∀ q ∈ v, q < 9) → ∀ b < 9, f v + c ≤ Bk (fun x => g x (v ++ [b])) x q
    have:=mix_le ha fun b hb _=>h [] rfl (by simp) b hb
    --> this : (mix a fun b => f []) + c ≤ mix a fun b => Bk (fun x => g x ([] ++ [b])) x q
    rw [mix_Bk] at this;/-> this : (mix a fun b => f []) + c ≤ Bk (fun y => mix a fun x => g y ([] ++ [x])) x q -/ simpa [mix,Av] using this
  |cons p w ih=>
    --> p : ℕ
    --> ih : (∀ q ∈ w, q < 16) → ∀ (f : List ℕ → ℝ) (g : ℕ → List ℕ → ℝ), (∀ (v : List ℕ), v.length = w.length → (∀ q ∈ v, q < 9) → ∀ b < 9, f v + c ≤ Bk (fun x => g x (v ++ [b])) x q) → Av w f + c ≤ Bk (fun y => Av (w ++ [a]) (g y)) x q
    --> hw : ∀ q ∈ p :: w, q < 16
    --> ⊢ ∀ (f : List ℕ → ℝ) (g : ℕ → List ℕ → ℝ), (∀ (v : List ℕ), v.length = (p :: w).length → …) → Av (p :: w) f + c ≤ Bk (fun y => Av (p :: w ++ [a]) (g y)) x q
    simp at hw
    --> hw : p < 16 ∧ ∀ a ∈ w, a < 16
    refine fun f g h=>ih hw.2 (fun v=>mix p (f <|·::v)) (fun y v=>mix p (g y <|·::v)) fun v l hv b hb=>?_
    --> f : List ℕ → ℝ;  g : ℕ → List ℕ → ℝ
    --> h : ∀ (v : List ℕ), v.length = (p :: w).length → (∀ q ∈ v, q < 9) → ∀ b < 9, f v + c ≤ Bk (fun x => g x (v ++ [b])) x q
    --> v : List ℕ;  l : v.length = w.length;  hv : ∀ q ∈ v, q < 9;  b : ℕ;  hb : b < 9
    --> ⊢ (mix p fun x => f (x :: v)) + c ≤ Bk (fun x => mix p fun x_1 => g x (x_1 :: (v ++ [b]))) x q
    rw [←mix_Bk];/-> ⊢ (mix p fun x => f (x :: v)) + c ≤ mix p fun b_1 => Bk (fun x => g x (b_1 :: (v ++ [b]))) x q -/ exact mix_le hw.1 fun e he _=>h (e::v) (by simpa) (by simpa [he]) b hb
lemma lower_top {g:ℝ} (H:ℕ→ℕ→List ℕ→ℝ) (h:∀x<64,∀q<16,∀p<16,∀v,v.length=13→(∀q∈v,q<9)→∀a<9,mix p (H x q <|·::v)+g≤Bk (fun y=>H (min y 63) p (v++[a])) x q):g≤ value:=by
  obtain ⟨(K:ℝ),hK⟩:=lbdd 16 fun w=>Av w.tail.tail (H w.headI w.tail.headI)
  --> K : ℝ
  --> hK : ∀ (w : List ℕ), w.length = 16 → (∀ q ∈ w, q < 64) → Av w.tail.tail (H w.headI w.tail.headI) ≤ K
  have k (T:ℕ):∀x<64,∀q<16,∀w,w.length=14→(∀q∈w,q<16)→(T:ℝ)*g+(Av w (H x q)-K)≤ leastCost T x (q::w):=by
    induction T with
    |zero=>intro x hx q hq w l hw;/-> x : ℕ;  hx : x < 64;  q : ℕ;  hq : q < 16;  w : List ℕ;  l : w.length = 14;  hw : ∀ q ∈ w, q < 16  ⊢ ↑0 * g + (Av w (H x q) - K) ≤ leastCost 0 x (q :: w) -/ simpa [leastCost] using hK (x::q::w) (by simpa) (by grind)
    |succ T ih=>
      --> ih : ∀ x < 64, ∀ q < 16, ∀ (w : List ℕ), w.length = 14 → (∀ q ∈ w, q < 16) → ↑T * g + (Av w (H x q) - K) ≤ leastCost T x (q :: w)
      --> ⊢ ∀ x < 64, ∀ q < 16, ∀ (w : List ℕ), w.length = 14 → (∀ q ∈ w, q < 16) → ↑(T + 1) * g + (Av w (H x q) - K) ≤ leastCost (T + 1) x (q :: w)
      rintro x hx q hq (_|⟨p,w⟩) l hw<;>simp at l hw
      --> x : ℕ;  hx : x < 64;  q : ℕ;  hq : q < 16;  p : ℕ;  w : List ℕ;  l : w.length = 13
      --> hw : p < 16 ∧ ∀ a ∈ w, a < 16
      --> ⊢ ↑(T + 1) * g + (Av (p :: w) (H x q) - K) ≤ leastCost (T + 1) x (q :: p :: w)
      refine le_lc fun a=>?_
      --> a : ℕ  ⊢ … ≤ Bk (fun x => leastCost T x ((q :: p :: w).tail ++ [a])) x ((q :: p :: w).headD 0)
      have:=(Av_step (a:=min a 15) (by omega) w hw.2 _ (fun y=>H (min y 63) p) (l▸h x hx q hq p hw.1)).trans (Bk_le (g:=(leastCost T · (p::w++[a]))) (K-T*g) fun d _=>by
        --> d : ℕ;  x✝ : d < 6
        --> ⊢ Av (w ++ [min a 15]) (H (min (x - dem d + q) 63) p) ≤ leastCost T (x - dem d + q) (p :: w ++ [a]) + (K - ↑T * g)
        have:=(ih (min (x-dem d+q) 63) (by omega) p hw.1 (w++[min a 15]) (by simpa) (by clear ih h hK;grind)).trans (lc_cap T _ (p::w) a)
        --> this : ↑T * g + (Av (w ++ [min a 15]) (H (min (x - dem d + q) 63) p) - K) ≤ leastCost T (min (x - dem d + q) 63) (p :: w ++ [a])
        linarith [lc_clamp T (x-dem d+q) (p::w++[a])])
      --> this : (Av w fun v => mix p fun x_1 => H x q (x_1 :: v)) + g ≤ Bk (fun x => leastCost T x (p :: w ++ [a])) x q + (K - ↑T * g)
      simp [Av] at this ⊢;/-> this : … ≤ Bk (fun x => leastCost T x (p :: (w ++ [a]))) x q + (K - ↑T * g)  ⊢ (↑T + 1) * g + ((Av w fun v => mix p fun x_1 => H x q (x_1 :: v)) - K) ≤ Bk (fun x => leastCost T x (p :: (w ++ [a]))) x q -/ linarith
  exact lower_of fun T=>k T 0 (by omega) 0 (by omega) (List.replicate 14 0) rfl (by simp)

end

section -- T.Main


open Finset Numerics Problem
noncomputable def wd (i:ℕ):List ℕ:=(List.range (ln i)).map (dg i)
def Lo (T:ℕ) (f:ℕ→ℕ) (w:List ℕ):Prop:=w.length=15→(∀q∈w,q<16)→∀x<64,(T:ℝ)*(gg/1536)+(f x/65536-16384)≤ leastCost T x w
lemma lo_H (F:Facts) {T i a w} (hi:i< n) (ha:a∈w) (h:a<16→Lo T (V i a) w):Lo T (H i) w:=fun l k x hx=>by
  --> ⊢ ↑T * (↑gg / 1536) + (↑(H i x) / 65536 - 16384) ≤ leastCost T x w
  refine le_trans ?_ (h (k a ha) l k x hx);gcongr;/-> ⊢ H i x ≤ V i a x -/ exact ((F.2.1 i hi a (k a ha)).2.1 x hx).1
lemma lo_V (F:Facts) (T:ℕ) (v:List ℕ) (i) (hi:i< n) (a) (ha:a<16):Lo T (V i a) (wd i++a::v):=by
  induction T using Nat.strong_induction_on generalizing v i a with | _ T ih=>
  --> ih : ∀ m < T, ∀ (v : List ℕ), ∀ i < n, ∀ a < 16, Lo m (V i a) (wd i ++ a :: v)
  induction hv:v.length using Nat.strong_induction_on generalizing v i a with | _ z iv=>
  --> z : ℕ;  iv : ∀ m < z, ∀ (v : List ℕ), ∀ i < n, ∀ a < 16, v.length = m → Lo T (V i a) (wd i ++ a :: v)
  --> hv : v.length = z
  obtain ⟨-,b,c⟩:=F.2.1 i hi a ha
  --> b : ∀ x < 64, H i x ≤ V i a x ∧ V i a x ≤ 1073741824
  split_ifs at c with h
  --> h : 0 < ch i a
  --> c : ch i a < n ∧ ln (ch i a) = ln i + 1 ∧ dg (ch i a) (ln i) = a ∧ ∀ j < ln i, dg (ch i a) j = dg i j
  · obtain ⟨c,d,e,f⟩:=c
    --> c : ch i a < n;  d : ln (ch i a) = ln i + 1;  e : dg (ch i a) (ln i) = a
    --> f : ∀ j < ln i, dg (ch i a) j = dg i j
    rw [show V i a=H (ch i a) from funext fun x=>if_pos h,show wd i++a::v=wd (ch i a)++v from Eq.symm (by simpa [wd,d,List.range_succ,e] using f)]
    --> ⊢ Lo T (H (ch i a)) (wd (ch i a) ++ v)
    rcases v with _|⟨p,v⟩
    --> hv : [].length = z  ⊢ Lo T (H (ch i a)) (wd (ch i a) ++ [])
    · intro l;have:=(F.2.1 _ c a ha).1;simp [wd] at l;/-> this : ln (ch i a) < 15;  l : ln (ch i a) = 15  ⊢ (∀ q ∈ wd (ch i a) ++ [], q < 16) → ∀ x < 64, ↑T * (↑gg / 1536) + (↑(H (ch i a) x) / 65536 - 16384) ≤ leastCost T x (wd (ch i a) ++ []) -/ omega
    --> p : ℕ;  hv : (p :: v).length = z  ⊢ Lo T (H (ch i a)) (wd (ch i a) ++ p :: v)
    · exact lo_H F c (by simp) fun hp=>iv v.length (by simp [←hv]) v _ c p hp rfl
  --> h : ¬0 < ch i a
  --> c : sf i < n ∧ ln i = ln (sf i) + 1 ∧ (∀ j < ln (sf i), dg i (j + 1) = dg (sf i) j) ∧ ∀ x < 64, W (sf i) a x ≤ V (sf i) a x ∧ 6 * V i a x + gg * 256 ≤ cs x * 65536 + W (sf i) a (min (x - 0 + dg i 0) 63) + W (sf i) a (min (x - 1 + dg i 0) 63) + W (sf i) a (min (x - 3 + dg i 0) 63) + W (sf i) a (min (x - 4 + dg i 0) 63) + W (sf i) a (min (x - 7 + dg i 0) 63) + W (sf i) a (min (x - 15 + dg i 0) 63)
  obtain ⟨c,d,e,f⟩:=c
  --> c : sf i < n;  d : ln i = ln (sf i) + 1;  e : ∀ j < ln (sf i), dg i (j + 1) = dg (sf i) j
  --> f : ∀ x < 64, W (sf i) a x ≤ V (sf i) a x ∧ 6 * V i a x + gg * 256 ≤ cs x * 65536 + W (sf i) a (min (x - 0 + dg i 0) 63) + W (sf i) a (min (x - 1 + dg i 0) 63) + W (sf i) a (min (x - 3 + dg i 0) 63) + W (sf i) a (min (x - 4 + dg i 0) 63) + W (sf i) a (min (x - 7 + dg i 0) 63) + W (sf i) a (min (x - 15 + dg i 0) 63)
  rw [show wd i=dg i 0::wd (sf i) by simpa [wd,d,List.range_succ_eq_map] using e]
  --> ⊢ Lo T (V i a) (dg i 0 :: wd (sf i) ++ a :: v)
  intro l k x hx
  --> l : (dg i 0 :: wd (sf i) ++ a :: v).length = 15;  k : ∀ q ∈ dg i 0 :: wd (sf i) ++ a :: v, q < 16
  --> x : ℕ;  hx : x < 64
  --> ⊢ ↑T * (↑gg / 1536) + (↑(V i a x) / 65536 - 16384) ≤ leastCost T x (dg i 0 :: wd (sf i) ++ a :: v)
  rcases T with _|T
  --> ih : ∀ m < 0, ∀ (v : List ℕ), ∀ i < n, ∀ a < 16, Lo m (V i a) (wd i ++ a :: v)
  --> iv : ∀ m < z, ∀ (v : List ℕ), ∀ i < n, ∀ a < 16, v.length = m → Lo 0 (V i a) (wd i ++ a :: v)
  --> ⊢ ↑0 * (↑gg / 1536) + (↑(V i a x) / 65536 - 16384) ≤ leastCost 0 x (dg i 0 :: wd (sf i) ++ a :: v)
  · have:=(b x hx).2;rify at this;rw [leastCost,Nat.cast_zero];/-> this : ↑(V i a x) ≤ 1073741824  ⊢ 0 * (↑gg / 1536) + (↑(V i a x) / 65536 - 16384) ≤ 0 -/ linarith only [this]
  --> ih : ∀ m < T + 1, ∀ (v : List ℕ), ∀ i < n, ∀ a < 16, Lo m (V i a) (wd i ++ a :: v)
  --> iv : ∀ m < z, ∀ (v : List ℕ), ∀ i < n, ∀ a < 16, v.length = m → Lo (T + 1) (V i a) (wd i ++ a :: v)
  --> ⊢ ↑(T + 1) * (↑gg / 1536) + (↑(V i a x) / 65536 - 16384) ≤ leastCost (T + 1) x (dg i 0 :: wd (sf i) ++ a :: v)
  refine le_lc fun p=>?_
  --> p : ℕ
  --> ⊢ … ≤ Bk (fun x => leastCost T x ((dg i 0 :: wd (sf i) ++ a :: v).tail ++ [p])) x ((dg i 0 :: wd (sf i) ++ a :: v).headD 0)
  have g:=Bk_le (f:=fun y=>W (sf i) a (min y 63)/65536) (g:=(leastCost T · (wd (sf i)++a::v++[p]))) (x:=x) (q:=dg i 0) (16384-T*(gg/1536)) fun d _=>by
    --> d : ℕ;  x✝ : d < 6
    --> ⊢ ↑(W (sf i) a (min (x - dem d + dg i 0) 63)) / 65536 ≤ leastCost T (x - dem d + dg i 0) (wd (sf i) ++ a :: v ++ [p]) + (16384 - ↑T * (↑gg / 1536))
    generalize x-dem d+dg i 0=y
    --> y : ℕ
    --> ⊢ ↑(W (sf i) a (min y 63)) / 65536 ≤ leastCost T y (wd (sf i) ++ a :: v ++ [p]) + (16384 - ↑T * (↑gg / 1536))
    have A:=ih T (by omega) (v++[min p 15]) _ c a ha
    --> A : Lo T (V (sf i) a) (wd (sf i) ++ a :: (v ++ [min p 15]))
    rw [←List.cons_append,←List.append_assoc] at A
    --> A : Lo T (V (sf i) a) (wd (sf i) ++ a :: v ++ [min p 15])
    have A:=((A (by simp at l ⊢;omega) (List.forall_mem_append.2 ⟨fun q h=>k q (.tail _ h),by simp⟩) (min y 63) (by omega)).trans (lc_cap ..)).trans (lc_clamp ..)
    --> A : ↑T * (↑gg / 1536) + (↑(V (sf i) a (min y 63)) / 65536 - 16384) ≤ leastCost T y (wd (sf i) ++ a :: v ++ [p])
    have B:=(Nat.cast_le (α:=ℝ)).2 (f (min y 63) (by omega)).1
    --> B : ↑(W (sf i) a (min y 63)) ≤ ↑(V (sf i) a (min y 63))
    linarith only [A,B]
  --> g : Bk (fun y => ↑(W (sf i) a (min y 63)) / 65536) x (dg i 0) ≤ Bk (fun x => leastCost T x (wd (sf i) ++ a :: v ++ [p])) x (dg i 0) + (16384 - ↑T * (↑gg / 1536))
  have B:=(Nat.cast_le (α:=ℝ)).2 (f x hx).2
  --> B : ↑(6 * V i a x + gg * 256) ≤ ↑(cs x * 65536 + W (sf i) a (min (x - 0 + dg i 0) 63) + W (sf i) a (min (x - 1 + dg i 0) 63) + W (sf i) a (min (x - 3 + dg i 0) 63) + W (sf i) a (min (x - 4 + dg i 0) 63) + W (sf i) a (min (x - 7 + dg i 0) 63) + W (sf i) a (min (x - 15 + dg i 0) 63))
  refine le_trans ?_ (sub_le_iff_le_add.2 g)
  --> ⊢ … ≤ Bk (fun y => ↑(W (sf i) a (min y 63)) / 65536) x (dg i 0) - (16384 - ↑T * (↑gg / 1536))
  simp only [cs,Nat.cast_add,Nat.cast_mul,Nat.cast_ofNat] at B
  simp only [Bk,sum_range_succ,sum_range_zero,dem,Nat.reduceEqDiff,if_true,if_false,Nat.cast_succ];linarith only [B]
theorem main : Facts → Lower (16.69986) :=
  fun F=>F.2.2.1.2.2.trans (lower_of fun T=>lo_H F (a:=0) F.2.2.1.1 (by simp) (fun h=>by have:=lo_V F T (List.replicate 14 0) 0 F.2.2.1.1 0 h;rw [wd,F.2.2.1.2.1] at this;exact this) rfl (by simp) 0 (by omega))

end
```

## Numerical facts for the upper bound

The proof assumes some finite numerical facts, as the proposition `Facts`, with their definitions in the namespace `Numerics`. They were checked in ball arithmetic by a generated program, which isn't shown.

## Proof for the upper bound

What is the same as in the lower bound's proof, or nearly so, is left out.

```lean
section -- Base

open Problem Finset
def dem (d:ℕ):ℕ:=if d=0 then 0 else if d=1 then 1 else if d=2 then 3 else if d=3 then 4 else if d=4 then 7 else 15
noncomputable def Bk (f:ℕ→ℝ) (x q:ℕ):ℝ:=(∑d∈range 6,(((x-dem d:ℕ):ℝ)+9*((dem d-x:ℕ):ℝ)+f (x-dem d+q)))/6
lemma lc_succ (T x w):leastCost (T+1) x w=⨅a:ℕ,Bk (leastCost T · (w.tail++[a])) x (w.headD 0):=by
  simp only [leastCost,Bk,sum_range];rfl
lemma lc_nn (T):∀x w,0≤leastCost T x w := …  -- left out, as it's much like another proof
lemma lc_le (T x w a):leastCost (T+1) x w≤Bk (leastCost T · (w.tail++[a])) x (w.headD 0) := …  -- left out, as it's much like another proof
lemma le_lc {T x w c} (h:∀a,c≤Bk (leastCost T · (w.tail++[a])) x (w.headD 0)):c≤leastCost (T+1) x w:=by
  rw [lc_succ];exact le_ciInf h
lemma Bk_le {f g:ℕ→ℝ} {x q} (c:ℝ) (h:∀d<6,f (x-dem d+q)≤g (x-dem d+q)+c):Bk f x q≤Bk g x q+c := …  -- left out, as it's much like another proof
lemma lc_up (T):∀x w,leastCost T x w≤T*((x+w.sum:ℕ)+135) := …  -- left out, as it's much like another proof
open Filter in
lemma lim_aux (g K:ℝ):Tendsto (fun T:ℕ=>(T*g+K)/T) atTop (nhds g) := …  -- left out, as it's much like another proof
lemma upper_of {g K:ℝ} (h:∀T:ℕ,leastCost T 0 (List.replicate 15 0)≤T*g+K):value≤g := …  -- left out, as it's much like another proof
lemma lower_of {g K:ℝ} (h:∀T:ℕ,T*g+K≤leastCost T 0 (List.replicate 15 0)):g≤value := …  -- left out, as it's much like another proof

end

section -- U.Main


open Finset Numerics Problem
def wd (c:ℕ):List ℕ:=(List.range 15).map (c/8^·%8)
lemma up_ok (F:Facts) (T:ℕ):∀i< n,∀x<Numerics.lim i,leastCost T x (wd (code i))≤T*(gg/393216)+H i x/65536:=by
  induction T with
  |zero=>intros;rw [leastCost];/-> a✝¹ : i✝ < n;  a✝ : x✝ < lim i✝  ⊢ 0 ≤ ↑0 * (↑gg / 393216) + ↑(H i✝ x✝) / 65536 -/ positivity
  |succ T ih=>
    --> ih : ∀ i < n, ∀ x < lim i, leastCost T x (wd (code i)) ≤ ↑T * (↑gg / 393216) + ↑(H i x) / 65536
    --> ⊢ ∀ i < n, ∀ x < lim i, leastCost (T + 1) x (wd (code i)) ≤ ↑(T + 1) * (↑gg / 393216) + ↑(H i x) / 65536
    intro i hi x hx
    --> i : ℕ;  hi : i < n;  x : ℕ;  hx : x < lim i
    obtain ⟨c,h⟩:=F.2.1 i hi x hx
    --> c : code i < 35184372088832
    --> h : (∑ a ∈ range 8, if x < sl i a ∧ Q i x a ≤ 6 * H i x + gg then 1 else 0) ≠ 0
    obtain ⟨a,ha,h⟩:=exists_ne_zero_of_sum_ne_zero h
    --> a : ℕ;  ha : a ∈ range 8;  h : (if x < sl i a ∧ Q i x a ≤ 6 * H i x + gg then 1 else 0) ≠ 0
    obtain ⟨⟨h,k⟩,-⟩:=ite_ne_right_iff.1 h
    --> h : x < sl i a;  k : Q i x a ≤ 6 * H i x + gg
    rw [mem_range] at ha;rw [sl] at h;split_ifs at h with e;swap;/-> ha : a < 8;  e : ¬(sc i a < n ∧ code (sc i a) = code i / 8 + a * 4398046511104);  h : x < 0 -/ omega
    --> ha : a < 8;  e : sc i a < n ∧ code (sc i a) = code i / 8 + a * 4398046511104
    --> h : x < lim (sc i a) - code i % 8
    have w:(wd (code i)).tail++[a]=wd (code (sc i a)):=by
      rw [e.2];clear * - c ha;simp [wd,List.range_succ];and_intros<;>omega
    refine (lc_le _ _ _ a).trans ?_
    --> ⊢ Bk (fun x => leastCost T x ((wd (code i)).tail ++ [a])) x ((wd (code i)).headD 0) ≤ …
    rw [w,show (wd (code i)).headD 0=code i%8 by simp [wd,List.range_succ]]
    --> ⊢ Bk (fun x => leastCost T x (wd (code (sc i a)))) x (code i % 8) ≤ ↑(T + 1) * (↑gg / 393216) + ↑(H i x) / 65536
    refine (Bk_le (g:=fun y=>H (sc i a) y/65536) (T*(gg/393216)) fun d _=>(ih _ e.1 _ (by omega)).trans (add_comm _ _).le).trans ?_
    --> ⊢ Bk (fun y => ↑(H (sc i a) y) / 65536) x (code i % 8) + ↑T * (↑gg / 393216) ≤ …
    rw [←Nat.cast_le (α:=ℝ)] at k;simp only [Q,H,Nat.cast_add,Nat.cast_mul,Nat.cast_ofNat] at k
    simp only [Bk,H,sum_range_succ,sum_range_zero,dem,Nat.reduceEqDiff,if_true,if_false,Nat.cast_succ];linarith only [k]
theorem main : Facts → Upper (17.37907) :=
  fun F=>(upper_of fun T=>by have:=up_ok F T 0 F.1.2.1 0 F.1.2.2.2;rw [F.1.2.2.1] at this;exact this).trans F.2.2.1

end
```
